# Turning C₄H₁₀BBe into C₃H₁₀BLiN: bounds proved in Lean

## Problem

I want rigorous lower and upper bounds on the change in the ground-state energy of a model transition state for passing a hydrogen atom from C₃H₈ to CH₂BBe when the charge of C13 rises to 7 and the charge of Be12 falls to 3, in hartree. It keeps its 43 electrons, and no nucleus moves. The number after an element's symbol is that nucleus's place in the list, counted from 1. The Hamiltonian is the nonrelativistic Coulomb one, with fixed point nuclei, and each energy includes their repulsion. The Lean file below gives their positions in bohr. Each energy is the infimum over states of every spin.

## Result

The exact value is between -3353.3 and 3115.4.

## The claim in Lean 4

```lean
import Mathlib

open MeasureTheory

abbrev Space := EuclideanSpace ℝ (Fin 3)

/-- `N` quantum particles: their masses, their potential energy, and a condition on their wave function. -/
structure Particles (N : ℕ) where
  mass : Fin N → ℝ
  potential : (Fin N → Space) → ℝ
  Allowed : ((Fin N → Space) → ℝ) → Prop

def Particles.IsState {N : ℕ} (S : Particles N) (ψ : (Fin N → Space) → ℝ) : Prop :=
  ContDiff ℝ (⊤ : ℕ∞) ψ ∧ HasCompactSupport ψ ∧ S.Allowed ψ ∧ ∫ x, ψ x ^ 2 = 1

noncomputable def kinetic {N : ℕ} (mass : Fin N → ℝ) (ψ : (Fin N → Space) → ℝ)
    (x : Fin N → Space) : ℝ :=
  ∑ i, ∑ k, fderiv ℝ ψ x (Pi.single i (EuclideanSpace.single k 1)) ^ 2 / (2 * mass i)

noncomputable def Particles.energy {N : ℕ} (S : Particles N) (ψ : (Fin N → Space) → ℝ) : ℝ :=
  ∫ x, (kinetic S.mass ψ x + S.potential x * ψ x ^ 2)

noncomputable def Particles.groundEnergy {N : ℕ} (S : Particles N) : ℝ :=
  sInf (S.energy '' {ψ | S.IsState ψ})

/-- The Pauli principle for electrons, of which the first `up` have spin up and the rest spin down. -/
def Pauli {N : ℕ} (up : ℕ) (ψ : (Fin N → Space) → ℝ) : Prop :=
  ∀ i j : Fin N, i ≠ j → (i.val < up ↔ j.val < up) → ∀ x, ψ (x ∘ Equiv.swap i j) = -ψ x

/-- The Coulomb energy of electrons at `x`, among nuclei given as (charge, position). -/
noncomputable def coulomb {N : ℕ} (nuclei : List (ℝ × Space)) (x : Fin N → Space) : ℝ :=
  ∑ i, ((∑ j ∈ Finset.Iio i, 1 / ‖x i - x j‖) - (nuclei.map fun n => n.1 / ‖x i - n.2‖).sum)

/-- The Coulomb repulsion of the nuclei, with each pair counted once. -/
noncomputable def nuclearRepulsion : List (ℝ × Space) → ℝ
  | [] => 0
  | n :: rest => (rest.map fun m => n.1 * m.1 / ‖n.2 - m.2‖).sum + nuclearRepulsion rest

/-- `N` electrons, `up` of them with spin up, among fixed nuclei. -/
noncomputable def molecule (N up : ℕ) (nuclei : List (ℝ × Space)) : Particles N where
  mass _ := 1
  potential x := coulomb nuclei x + nuclearRepulsion nuclei
  Allowed := Pauli up

/-- The same particles, with a further condition on their wave function. -/
def Particles.restrict {N : ℕ} (S : Particles N) (P : ((Fin N → Space) → ℝ) → Prop) : Particles N :=
  { S with Allowed := fun ψ => S.Allowed ψ ∧ P ψ }

/-- The same particles, with `V` added to their potential energy. -/
def Particles.perturb {N : ℕ} (S : Particles N) (V : (Fin N → Space) → ℝ) : Particles N :=
  { S with potential := fun x => S.potential x + V x }

/-- The energy levels, by the min-max principle. They are counted from 0, with multiplicity. -/
noncomputable def Particles.level {N : ℕ} (S : Particles N) (k : ℕ) : ℝ :=
  sInf {E | ∃ ψ : Fin (k + 1) → (Fin N → Space) → ℝ, ∀ c : Fin (k + 1) → ℝ, ∑ a, c a ^ 2 = 1 →
    S.IsState (∑ a, c a • ψ a) ∧ S.energy (∑ a, c a • ψ a) ≤ E}

noncomputable def mean {N : ℕ} (f ψ : (Fin N → Space) → ℝ) : ℝ :=
  ∫ x, f x * ψ x ^ 2

/-- The value of `A` in the ground state, or its least value if there are several: the lower limit of
`A ψ` as the energy of `ψ` tends to the lowest. -/
noncomputable def Particles.groundValue {N : ℕ} (S : Particles N) (A : ((Fin N → Space) → ℝ) → ℝ) : ℝ :=
  sSup {a | ∃ ε > 0, ∀ ψ, S.IsState ψ → S.energy ψ ≤ S.groundEnergy + ε → a ≤ A ψ}

noncomputable def changed : List (ℝ × Space) :=
  [(6, !₂[-0.009, -0.051, -5.689]), (6, !₂[-0.028, -0.866, -2.928]), (6, !₂[0.043, 1.398, -1.151]),
   (1, !₂[-1.641, 1.128, -6.102]), (1, !₂[1.689, 1.028, -6.109]), (1, !₂[-0.061, -1.689, -6.931]),
   (1, !₂[-1.728, -1.977, -2.553]), (1, !₂[1.603, -2.077, -2.56]), (1, !₂[1.743, 2.51, -1.47]),
   (1, !₂[-1.588, 2.61, -1.464]), (1, !₂[0.025, 0.637, 1.282]), (3, !₂[-0.036, 2.069, 5.952]),
   (7, !₂[0.007, -0.125, 3.719]), (5, !₂[0.016, -2.424, 4.888]), (1, !₂[-0.07, 3.786, 7.779]),
   (1, !₂[0.019, -4.249, 6.169])]

noncomputable def nuclei : List (ℝ × Space) :=
  [(6, !₂[-0.009, -0.051, -5.689]), (6, !₂[-0.028, -0.866, -2.928]), (6, !₂[0.043, 1.398, -1.151]),
   (1, !₂[-1.641, 1.128, -6.102]), (1, !₂[1.689, 1.028, -6.109]), (1, !₂[-0.061, -1.689, -6.931]),
   (1, !₂[-1.728, -1.977, -2.553]), (1, !₂[1.603, -2.077, -2.56]), (1, !₂[1.743, 2.51, -1.47]),
   (1, !₂[-1.588, 2.61, -1.464]), (1, !₂[0.025, 0.637, 1.282]), (4, !₂[-0.036, 2.069, 5.952]),
   (6, !₂[0.007, -0.125, 3.719]), (5, !₂[0.016, -2.424, 4.888]), (1, !₂[-0.07, 3.786, 7.779]),
   (1, !₂[0.019, -4.249, 6.169])]

noncomputable def quantity : ℝ :=
  (molecule 43 22 changed).groundEnergy
    - (molecule 43 22 nuclei).groundEnergy

def Claim (bound : ℝ) : Prop :=
  bound ≤ quantity
```

## Numerical facts

These assertions were checked in ball arithmetic. The proof assumes them, as the proposition `Facts` about exact real numbers, with their definitions in the namespace `Numerics`. A body of `...` stands for an array in the certificate.

```python
assert 0.8<(18/sqrt(140.008010)+42/sqrt(88.516196)+18/sqrt(87.468689)+42/sqrt(44.732915)+18/sqrt(50.909091)+42/sqrt(26.037725)+3/sqrt(148.760422)+7/sqrt(100.737954)+3/sqrt(149.527027)+7/sqrt(100.748117)+3/sqrt(180.094878)+7/sqrt(115.873220)+3/sqrt(91.568005)+7/sqrt(45.778113)+3/sqrt(92.329781)+7/sqrt(45.783361)+3/sqrt(58.445406)+7/sqrt(36.882642)+3/sqrt(57.698441)+7/sqrt(36.887739)+3/sqrt(23.863245)+7/sqrt(6.519937)+21/sqrt(9.801774)+15/sqrt(21.321849)+3/sqrt(6.287174)+3/sqrt(39.967238)+35/sqrt(6.652043)+7/sqrt(31.785450)+7/sqrt(23.010020))-(24/sqrt(140.008010)+36/sqrt(88.516196)+24/sqrt(87.468689)+36/sqrt(44.732915)+24/sqrt(50.909091)+36/sqrt(26.037725)+4/sqrt(148.760422)+6/sqrt(100.737954)+4/sqrt(149.527027)+6/sqrt(100.748117)+4/sqrt(180.094878)+6/sqrt(115.873220)+4/sqrt(91.568005)+6/sqrt(45.778113)+4/sqrt(92.329781)+6/sqrt(45.783361)+4/sqrt(58.445406)+6/sqrt(36.882642)+4/sqrt(57.698441)+6/sqrt(36.887739)+4/sqrt(23.863245)+6/sqrt(6.519937)+24/sqrt(9.801774)+20/sqrt(21.321849)+4/sqrt(6.287174)+4/sqrt(39.967238)+30/sqrt(6.652043)+6/sqrt(31.785450)+6/sqrt(23.010020))
assert (18/sqrt(140.008010)+42/sqrt(88.516196)+18/sqrt(87.468689)+42/sqrt(44.732915)+18/sqrt(50.909091)+42/sqrt(26.037725)+3/sqrt(148.760422)+7/sqrt(100.737954)+3/sqrt(149.527027)+7/sqrt(100.748117)+3/sqrt(180.094878)+7/sqrt(115.873220)+3/sqrt(91.568005)+7/sqrt(45.778113)+3/sqrt(92.329781)+7/sqrt(45.783361)+3/sqrt(58.445406)+7/sqrt(36.882642)+3/sqrt(57.698441)+7/sqrt(36.887739)+3/sqrt(23.863245)+7/sqrt(6.519937)+21/sqrt(9.801774)+15/sqrt(21.321849)+3/sqrt(6.287174)+3/sqrt(39.967238)+35/sqrt(6.652043)+7/sqrt(31.785450)+7/sqrt(23.010020))-(24/sqrt(140.008010)+36/sqrt(88.516196)+24/sqrt(87.468689)+36/sqrt(44.732915)+24/sqrt(50.909091)+36/sqrt(26.037725)+4/sqrt(148.760422)+6/sqrt(100.737954)+4/sqrt(149.527027)+6/sqrt(100.748117)+4/sqrt(180.094878)+6/sqrt(115.873220)+4/sqrt(91.568005)+6/sqrt(45.778113)+4/sqrt(92.329781)+6/sqrt(45.783361)+4/sqrt(58.445406)+6/sqrt(36.882642)+4/sqrt(57.698441)+6/sqrt(36.887739)+4/sqrt(23.863245)+6/sqrt(6.519937)+24/sqrt(9.801774)+20/sqrt(21.321849)+4/sqrt(6.287174)+4/sqrt(39.967238)+30/sqrt(6.652043)+6/sqrt(31.785450)+6/sqrt(23.010020))<0.9
```

## Proof

Comments that start with `-->` or `/->` are Lean's own output: what is new in the first goal and its hypotheses before the next tactic, apart from very long entries. In them, … is a subterm that hasn't changed since that goal or hypothesis was last shown.

```lean
noncomputable section
abbrev X := Fin 43 → Space
def e (i:Fin 43) (k:Fin 3):X := Pi.single i (EuclideanSpace.single k 1)
structure G (f:X→ℝ):Prop where
 d:ContDiff ℝ (⊤:ℕ∞) f
 c:HasCompactSupport f
 n:∫ x,f x^2=1
variable {f:X→ℝ}
lemma G.i (h:G f) {g:X→ℝ} (c:Continuous g):Integrable fun x=>g x*f x^2 :=
 by
  apply Continuous.integrable_of_hasCompactSupport
  · exact c.fun_mul (h.d.continuous.fun_pow 2)
  · apply h.c.mono;intro x a b;apply a;simp [b]
lemma cd (h:ContDiff ℝ (⊤:ℕ∞) f) (v:X):Continuous fun x=>fderiv ℝ f x v :=
 (h.continuous_fderiv (by simp)).clm_apply continuous_const
lemma G.k (h:G f) (v:X):Integrable fun x=>fderiv ℝ f x v^2 :=
 by
  apply Continuous.integrable_of_hasCompactSupport
  --> ⊢ Continuous fun x => (fderiv ℝ f x) v ^ 2
  · exact (cd h.d v).fun_pow 2
  --> ⊢ HasCompactSupport fun x => (fderiv ℝ f x) v ^ 2
  · apply (h.c.fderiv_apply ℝ v).mono;intro x;/-> x : X  ⊢ (x ∈ Function.support fun x => (fderiv ℝ f x) v ^ 2) → x ∈ Function.support fun x => (fderiv ℝ f x) v -/ simp
lemma ib (h:G f) {g:X→ℝ} (d:ContDiff ℝ (⊤:ℕ∞) g) (v:X):
 ∫ x,(78*fderiv ℝ g x v-6084*g x^2)*f x^2 ≤ ∫ x,fderiv ℝ f x v^2 := by
 have a:=h.i (cd d v)
 --> a : Integrable (fun x => (fderiv ℝ g x) v * f x ^ 2) volume
 have b:Integrable fun x=>g x*fderiv ℝ (fun x=>f x^2) x v :=
  (d.continuous.mul (cd (h.d.pow 2) v)).integrable_of_hasCompactSupport ((h.c.comp_left (g:=fun t:ℝ=>t^2) (by simp)).fderiv_apply ℝ v).mul_left
 have p:=integral_mul_fderiv_eq_neg_fderiv_mul_of_integrable a b (h.i d.continuous) (fun x _=>d.differentiable (by simp) x) (fun x _=>(h.d.pow 2).differentiable (by simp) x)
 --> p : ∫ (x : X), g x * (fderiv ℝ (fun x => f x ^ 2) x) v = -∫ (x : X), (fderiv ℝ g x) v * f x ^ 2
 have c:=h.i (g:=fun x=>78*fderiv ℝ g x v-6084*g x^2) (((cd d v).const_mul _).sub ((d.continuous.pow 2).const_mul _))
 --> c : Integrable (fun x => (78 * (fderiv ℝ g x) v - 6084 * g x ^ 2) * f x ^ 2) volume
 have u:=(a.fun_add b).const_mul 78
 --> u : Integrable (fun x => 78 * ((fderiv ℝ g x) v * f x ^ 2 + g x * (fderiv ℝ (fun x => f x ^ 2) x) v)) volume
 have q:=integral_mono c ((h.k v).fun_add u) (fun x=>by
  --> x : X
  --> ⊢ … ≤ (fderiv ℝ f x) v ^ 2 + 78 * ((fderiv ℝ g x) v * f x ^ 2 + g x * (fderiv ℝ (fun x => f x ^ 2) x) v)
  simp only [((h.d.differentiable (by simp) x).hasFDerivAt.pow 2).fderiv]
  --> ⊢ … ≤ (fderiv ℝ f x) v ^ 2 + 78 * ((fderiv ℝ g x) v * f x ^ 2 + g x * ((2 • f x ^ (2 - 1)) • fderiv ℝ f x) v)
  simp
  --> ⊢ … ≤ (fderiv ℝ f x) v ^ 2 + 78 * ((fderiv ℝ g x) v * f x ^ 2 + g x * (2 * f x * (fderiv ℝ f x) v))
  nlinarith [sq_nonneg (fderiv ℝ f x v+78*g x*f x)])
 --> q : ∫ (x : X), (78 * (fderiv ℝ g x) v - 6084 * g x ^ 2) * f x ^ 2 ≤ ∫ (x : X), (fderiv ℝ f x) v ^ 2 + 78 * ((fderiv ℝ g x) v * f x ^ 2 + g x * (fderiv ℝ (fun x => f x ^ 2) x) v)
 rw [integral_add (h.k v) u,integral_const_mul,integral_add a b] at q
 --> q : … ≤ (∫ (a : X), (fderiv ℝ f a) v ^ 2) + 78 * ((∫ (a : X), (fderiv ℝ g a) v * f a ^ 2) + ∫ (a : X), g a * (fderiv ℝ (fun x => f x ^ 2) a) v)
 linarith
def K (f:X→ℝ) (i:Fin 43):=∑ k,∫ x,fderiv ℝ f x (e i k)^2
lemma reg (h:G f) (i) (y:X→Space) (d:ContDiff ℝ (⊤:ℕ∞) y)
 (l:∀ x k (t:ℝ),y (x+t•e i k)=y x+t•EuclideanSpace.single k 1) (ε:ℝ) (p:0<ε):
 ∫ x,‖y x‖/(‖y x‖^2+ε)*f x^2 ≤ (K f i+6084)/156 := by
 let s:=fun x=>√(‖y x‖^2+ε)
 have sp x:0<s x:=by positivity
 have ss x:s x^2=‖y x‖^2+ε:=Real.sq_sqrt (by positivity)
 let g:=fun k x=>y x k/s x
 have D k:ContDiff ℝ (⊤:ℕ∞) (g k):=(contDiff_euclidean.1 d k).div (((d.norm_sq ℝ).add contDiff_const).sqrt fun x=>by positivity) fun x=>(sp x).ne'
 have F k x:fderiv ℝ (g k) x (e i k)=(1-g k x^2)/s x:=by
  have a:=((hasDerivAt_id' (0:ℝ)).smul_const (EuclideanSpace.single k (1:ℝ))).const_add (y x)
  --> a : HasDerivAt (fun x_1 => y x + x_1 • EuclideanSpace.single k 1) (1 • EuclideanSpace.single k 1) 0
  have b:=((hasDerivAt_id' (0:ℝ)).const_add (y x k)).fun_div ((a.norm_sq.add_const ε).sqrt (by positivity)) (by positivity)
  --> b : HasDerivAt (fun y_1 => ((y x).ofLp k + y_1) / √(‖y x + y_1 • EuclideanSpace.single k 1‖ ^ 2 + ε)) ((1 * √(‖y x + 0 • EuclideanSpace.single k 1‖ ^ 2 + ε) - ((y x).ofLp k + 0) * (2 * inner ℝ (y x + 0 • EuclideanSpace.single k 1) (1 • EuclideanSpace.single k 1) / (2 * √(‖y x + 0 • EuclideanSpace.single k 1‖ ^ 2 + ε)))) / √(‖y x + 0 • EuclideanSpace.single k 1‖ ^ 2 + ε) ^ 2) 0
  rw [←((D k).differentiable (by simp) x).lineDeriv_eq_fderiv,lineDeriv]
  --> ⊢ deriv (fun t => g k (x + t • e i k)) 0 = (1 - g k x ^ 2) / s x
  have c:=b.deriv
  --> c : deriv (fun y_1 => ((y x).ofLp k + y_1) / √(‖y x + y_1 • EuclideanSpace.single k 1‖ ^ 2 + ε)) 0 = (1 * √(‖y x + 0 • EuclideanSpace.single k 1‖ ^ 2 + ε) - ((y x).ofLp k + 0) * (2 * inner ℝ (y x + 0 • EuclideanSpace.single k 1) (1 • EuclideanSpace.single k 1) / (2 * √(‖y x + 0 • EuclideanSpace.single k 1‖ ^ 2 + ε)))) / √(‖y x + 0 • EuclideanSpace.single k 1‖ ^ 2 + ε) ^ 2
  simp [EuclideanSpace.inner_single_right] at c
  --> c : … = (√(‖y x‖ ^ 2 + ε) - (y x).ofLp k * (2 * (y x).ofLp k / (2 * √(‖y x‖ ^ 2 + ε)))) / √(‖y x‖ ^ 2 + ε) ^ 2
  simp [g,s,l]
  --> ⊢ deriv (fun t => ((y x).ofLp k + t) / √(‖y x + t • EuclideanSpace.single k 1‖ ^ 2 + ε)) 0 = (1 - ((y x).ofLp k / √(‖y x‖ ^ 2 + ε)) ^ 2) / √(‖y x‖ ^ 2 + ε)
  rw [c]
  --> ⊢ (√(‖y x‖ ^ 2 + ε) - (y x).ofLp k * (2 * (y x).ofLp k / (2 * √(‖y x‖ ^ 2 + ε)))) / √(‖y x‖ ^ 2 + ε) ^ 2 = …
  have:=sp x
  --> this : 0 < s x
  field_simp
 have I k:=h.i (g:=fun x=>78*fderiv ℝ (g k) x (e i k)-6084*g k x^2) (((cd (D k) _).const_mul _).sub (((D k).continuous.pow 2).const_mul _))
 --> I : ∀ (k : Fin 3), Integrable (fun x => (78 * (fderiv ℝ (g k) x) (e i k) - 6084 * g k x ^ 2) * f x ^ 2) volume
 have c:=d.continuous
 --> c : Continuous y
 have a:=(h.i (g:=fun x=>‖y x‖/(‖y x‖^2+ε)) (c.norm.div (by fun_prop) fun x=>by positivity)).const_mul 156
 --> a : Integrable (fun x => 156 * (‖y x‖ / (‖y x‖ ^ 2 + ε) * f x ^ 2)) volume
 have b:=h.i (continuous_const (y:=6084))
 --> b : Integrable (fun x => 6084 * f x ^ 2) volume
 have q:=integral_mono (a.sub b) (integrable_finset_sum Finset.univ fun k _=>I k) (fun x=>by
  --> x : X
  --> ⊢ ((fun x => 156 * (‖y x‖ / (‖y x‖ ^ 2 + ε) * f x ^ 2)) - fun x => 6084 * f x ^ 2) x ≤ ∑ i_1, (78 * (fderiv ℝ (g i_1) x) (e i i_1) - 6084 * g i_1 x ^ 2) * f x ^ 2
  have P:=sp x
  --> P : 0 < s x
  have S:=ss x
  --> S : s x ^ 2 = ‖y x‖ ^ 2 + ε
  have u:∑ k,g k x^2≤1:=by
   simp only [g,div_pow,←Finset.sum_div,←EuclideanSpace.real_norm_sq_eq]
   --> ⊢ ‖y x‖ ^ 2 / s x ^ 2 ≤ 1
   rw [div_le_one (by positivity)];/-> ⊢ ‖y x‖ ^ 2 ≤ s x ^ 2 -/ linarith
  have r:‖y x‖≤ s x:=by nlinarith
  have v:‖y x‖/(‖y x‖^2+ε)≤1/s x:=by
   rw [div_le_div_iff₀ (by positivity) P];/-> ⊢ ‖y x‖ * s x ≤ 1 * (‖y x‖ ^ 2 + ε) -/ nlinarith
  have w:=div_le_div_of_nonneg_right u P.le
  --> w : (∑ k, g k x ^ 2) / s x ≤ 1 / s x
  simp only [Pi.sub_apply,←Finset.sum_mul,←mul_assoc,←sub_mul,F]
  --> ⊢ (156 * (‖y x‖ / (‖y x‖ ^ 2 + ε)) - 6084) * f x ^ 2 ≤ (∑ i, (78 * ((1 - g i x ^ 2) / s x) - 6084 * g i x ^ 2)) * f x ^ 2
  refine mul_le_mul_of_nonneg_right ?_ (sq_nonneg _)
  --> ⊢ 156 * (‖y x‖ / (‖y x‖ ^ 2 + ε)) - 6084 ≤ ∑ i, (78 * ((1 - g i x ^ 2) / s x) - 6084 * g i x ^ 2)
  simp only [Fin.sum_univ_three] at u w ⊢
  --> u : g 0 x ^ 2 + g 1 x ^ 2 + g 2 x ^ 2 ≤ 1;  w : (g 0 x ^ 2 + g 1 x ^ 2 + g 2 x ^ 2) / s x ≤ 1 / s x
  --> ⊢ … ≤ 78 * ((1 - g 0 x ^ 2) / s x) - 6084 * g 0 x ^ 2 + (78 * ((1 - g 1 x ^ 2) / s x) - 6084 * g 1 x ^ 2) + (78 * ((1 - g 2 x ^ 2) / s x) - 6084 * g 2 x ^ 2)
  linear_combination 6084*u+78*w+156*v)
 --> q : ∫ (x : X), ((fun x => 156 * (‖y x‖ / (‖y x‖ ^ 2 + ε) * f x ^ 2)) - fun x => 6084 * f x ^ 2) x ≤ ∫ (x : X), ∑ i_1, (78 * (fderiv ℝ (g i_1) x) (e i i_1) - 6084 * g i_1 x ^ 2) * f x ^ 2
 rw [integral_sub' a b,integral_const_mul,integral_const_mul,h.n,integral_finset_sum _ fun k _=>I k] at q
 --> q : (156 * ∫ (a : X), ‖y a‖ / (‖y a‖ ^ 2 + ε) * f a ^ 2) - 6084 * 1 ≤ ∑ i_1, ∫ (a : X), (78 * (fderiv ℝ (g i_1) a) (e i i_1) - 6084 * g i_1 a ^ 2) * f a ^ 2
 have:_≤K f i:=q.trans (Finset.sum_le_sum fun k _=>ib h (D k) _)
 --> this : (156 * ∫ (a : X), ‖y a‖ / (‖y a‖ ^ 2 + ε) * f a ^ 2) - 6084 * 1 ≤ K f i
 linarith
def B (g:X→ℝ) (a b:ℝ):=Integrable g ∧ a≤∫ x,g x ∧ ∫ x,g x≤b
open Filter in
lemma hy (h:G f) (i) (y:X→Space) (d:ContDiff ℝ (⊤:ℕ∞) y)
 (l:∀ x k (t:ℝ),y (x+t•e i k)=y x+t•EuclideanSpace.single k 1):
 B (fun x=>1/‖y x‖*f x^2) 0 ((K f i+6084)/156) := by
 let g:=fun (n:ℕ) x=>‖y x‖/(‖y x‖^2+1/(n+1))*f x^2
 have c:=d.continuous
 --> c : Continuous y
 have I n:Integrable (g n):=h.i (c.norm.div (by fun_prop) fun x=>by positivity)
 have t x:Tendsto (g · x) atTop (nhds (1/‖y x‖*f x^2)):=by
  by_cases z:‖y x‖=0
  --> z : ‖y x‖ = 0
  · simp [g,z]
  --> z : ¬‖y x‖ = 0
  rw [show 1/‖y x‖=‖y x‖/(‖y x‖^2+0) by rw [add_zero];/-> ⊢ 1 / ‖y x‖ = ‖y x‖ / ‖y x‖ ^ 2 -/ field_simp]
  --> ⊢ Tendsto (fun x_1 => g x_1 x) atTop (nhds (‖y x‖ / (‖y x‖ ^ 2 + 0) * f x ^ 2))
  exact (tendsto_const_nhds.div (tendsto_one_div_add_atTop_nhds_zero_nat.const_add _) (by positivity)).mul_const _
 have L:∫⁻ x,ENNReal.ofReal (1/‖y x‖*f x^2)≤ENNReal.ofReal ((K f i+6084)/156):=by
  rw [←lintegral_congr fun x=>(ENNReal.tendsto_ofReal (t x)).liminf_eq]
  --> ⊢ ∫⁻ (a : X), liminf (fun a_1 => ENNReal.ofReal (g a_1 a)) atTop ≤ ENNReal.ofReal ((K f i + 6084) / 156)
  refine (lintegral_liminf_le' fun n=>(I n).aemeasurable.ennreal_ofReal).trans (liminf_le_of_frequently_le' (.of_forall fun n=>?_))
  --> n : ℕ  ⊢ ∫⁻ (a : X), ENNReal.ofReal (g n a) ≤ ENNReal.ofReal ((K f i + 6084) / 156)
  rw [←ofReal_integral_eq_lintegral_ofReal (I n) (.of_forall fun x=>by dsimp [g];/-> x : X  ⊢ 0 ≤ ‖y x‖ / (‖y x‖ ^ 2 + 1 / (↑n + 1)) * f x ^ 2 -/ positivity)]
  --> ⊢ ENNReal.ofReal (∫ (x : X), g n x) ≤ ENNReal.ofReal ((K f i + 6084) / 156)
  exact ENNReal.ofReal_le_ofReal (reg h i y d l _ (by positivity))
 have p:0≤ᵐ[volume] fun x=>1/‖y x‖*f x^2:=.of_forall fun x=>by dsimp;/-> x : X  ⊢ 0 ≤ 1 / ‖y x‖ * f x ^ 2 -/ positivity
 have J:Integrable fun x=>1/‖y x‖*f x^2:=⟨aestronglyMeasurable_of_tendsto_ae _ (fun n=>(I n).1) (.of_forall t),(hasFiniteIntegral_iff_ofReal p).2 (L.trans_lt ENNReal.ofReal_lt_top)⟩
 refine ⟨J,by positivity,?_⟩
 --> ⊢ ∫ (x : X), (fun x => 1 / ‖y x‖ * f x ^ 2) x ≤ (K f i + 6084) / 156
 rwa [←ofReal_integral_eq_lintegral_ofReal J p,ENNReal.ofReal_le_ofReal_iff (by unfold K;positivity)] at L
lemma bs {s:Finset (Fin 43)} {g:Fin 43→X→ℝ} {b:Fin 43→ℝ} (h:∀ i∈s,B (g i) 0 (b i)):B (fun x=>∑ i∈s,g i x) 0 (∑ i∈s,b i):=by
 unfold B
 --> ⊢ Integrable (fun x => ∑ i ∈ s, g i x) volume ∧ 0 ≤ ∫ (x : X), (fun x => ∑ i ∈ s, g i x) x ∧ ∫ (x : X), (fun x => ∑ i ∈ s, g i x) x ≤ ∑ i ∈ s, b i
 rw [integral_finset_sum _ fun i m=>(h i m).1]
 --> ⊢ … ∧ 0 ≤ ∑ i ∈ s, ∫ (a : X), g i a ∧ ∑ i ∈ s, ∫ (a : X), g i a ≤ ∑ i ∈ s, b i
 exact ⟨integrable_finset_sum _ fun i m=>(h i m).1,Finset.sum_nonneg fun i m=>(h i m).2.1,Finset.sum_le_sum fun i m=>(h i m).2.2⟩
def M (f:X→ℝ):=∑ i,(K f i+6084)/156
def A (f:X→ℝ) (c:Space) (x:X):=∑ i,1/‖x i-c‖*f x^2
def R (f:X→ℝ) (x:X):=∑ i,∑ j∈Finset.Iio i,1/‖x i-x j‖*f x^2
lemma ab (h:G f) (c):B (A f c) 0 (M f):=bs fun i _=>hy h i (fun x=>x i-c) (by fun_prop) (by intros;simp [e];/-> x✝ : X;  k✝ : Fin 3;  t✝ : ℝ  ⊢ x✝ i + t✝ • EuclideanSpace.single k✝ 1 - c = x✝ i - c + t✝ • EuclideanSpace.single k✝ 1 -/ abel)
lemma en (h:G f) (l):(molecule 43 22 l).energy f=78*M f-130806+(∫ x,R f x)-(l.map fun n=>n.1*∫ x,A f n.2 x).sum+nuclearRepulsion l:=by
 have r:Integrable (R f):=by
  unfold R
  --> ⊢ Integrable (fun x => ∑ i, ∑ j < i, 1 / ‖x i - x j‖ * f x ^ 2) volume
  refine integrable_finset_sum _ fun i _=>integrable_finset_sum _ fun j m=>?_
  --> i : Fin 43;  x✝ : i ∈ Finset.univ;  j : Fin 43;  m : j ∈ Finset.Iio i
  --> ⊢ Integrable (fun x => 1 / ‖x i - x j‖ * f x ^ 2) volume
  have n:j≠i:=(Finset.mem_Iio.1 m).ne
  exact (hy h i (fun x=>x i-x j) (by fun_prop) (by intros;simp [e,n];abel)).1
 have a:Integrable (fun x=>(l.map fun n=>n.1*A f n.2 x).sum) ∧ ∫ x,(l.map fun n=>n.1*A f n.2 x).sum=(l.map fun n=>n.1*∫ x,A f n.2 x).sum:=by
  induction l with
  --> ⊢ Integrable (fun x => (List.map (fun n => n.1 * A f n.2 x) []).sum) volume ∧ ∫ (x : X), (List.map (fun n => n.1 * A f n.2 x) []).sum = (List.map … []).sum
  | nil=>simp
  | cons n l q=>
   --> n : ℝ × Space
   --> q : Integrable (fun x => (List.map (fun n => n.1 * A f n.2 x) l).sum) volume ∧ ∫ (x : X), (List.map (fun n => n.1 * A f n.2 x) l).sum = (List.map (fun n => n.1 * ∫ (x : X), A f n.2 x) l).sum
   --> ⊢ Integrable (fun x => (List.map (fun n => n.1 * A f n.2 x) (n :: l)).sum) volume ∧ ∫ (x : X), (List.map (fun n => n.1 * A f n.2 x) (n :: l)).sum = (List.map … (n :: l)).sum
   have b:=(ab h n.2).1.const_mul n.1
   --> b : Integrable (fun x => n.1 * A f n.2 x) volume
   simp only [List.map_cons,List.sum_cons]
   --> ⊢ Integrable (fun x => n.1 * A f n.2 x + (List.map (fun n => n.1 * A f n.2 x) l).sum) volume ∧ ∫ (x : X), n.1 * A f n.2 x + (List.map (fun n => n.1 * A f n.2 x) l).sum = (n.1 * ∫ (x : X), A f n.2 x) + (List.map … l).sum
   exact ⟨b.add q.1,by rw [integral_add b q.1,integral_const_mul,q.2]⟩
 have z x:(l.map fun n=>n.1*A f n.2 x).sum=∑ i,(l.map fun n=>n.1/‖x i-n.2‖).sum*f x^2:=by
  clear a
  induction l with
  --> ⊢ (List.map (fun n => n.1 * A f n.2 x) []).sum = ∑ i, (List.map (fun n => n.1 / ‖x i - n.2‖) []).sum * f x ^ 2
  | nil=>simp
  | cons n l q=>
   --> n : ℝ × Space
   --> q : (List.map (fun n => n.1 * A f n.2 x) l).sum = ∑ i, (List.map (fun n => n.1 / ‖x i - n.2‖) l).sum * f x ^ 2
   --> ⊢ (List.map (fun n => n.1 * A f n.2 x) (n :: l)).sum = ∑ i, (List.map (fun n => n.1 / ‖x i - n.2‖) (n :: l)).sum * f x ^ 2
   simp only [List.map_cons,List.sum_cons,q]
   --> ⊢ n.1 * A f n.2 x + ∑ i, (List.map (fun n => n.1 / ‖x i - n.2‖) l).sum * f x ^ 2 = ∑ x_1, (n.1 / ‖x x_1 - n.2‖ + (List.map (fun n => n.1 / ‖x x_1 - n.2‖) l).sum) * f x ^ 2
   simp [A,add_mul,Finset.sum_add_distrib,Finset.mul_sum,div_eq_mul_inv,mul_assoc]
 have j i:=integrable_finset_sum Finset.univ fun k _=>h.k (e i k)
 --> j : ∀ (i : Fin 43), Integrable (fun a => ∑ i_1, (fderiv ℝ f a) (e i i_1) ^ 2) volume
 have k:=(integrable_finset_sum Finset.univ fun i _=>j i).div_const 2
 --> k : Integrable (fun x => (∑ i, ∑ i_1, (fderiv ℝ f x) (e i i_1) ^ 2) / 2) volume
 have q:=integral_add' ((k.add r).sub a.1) (h.i (continuous_const (y:=nuclearRepulsion l)))
 --> q : ∫ (a : X), (((fun x => (∑ i, ∑ i_1, (fderiv ℝ f x) (e i i_1) ^ 2) / 2) + R f - fun x => (List.map (fun n => n.1 * A f n.2 x) l).sum) + fun x => nuclearRepulsion l * f x ^ 2) a = (∫ (a : X), ((fun x => (∑ i, ∑ i_1, (fderiv ℝ f x) (e i i_1) ^ 2) / 2) + R f - fun x => (List.map (fun n => n.1 * A f n.2 x) l).sum) a) + ∫ (a : X), nuclearRepulsion l * f a ^ 2
 rw [integral_sub' (k.add r) a.1,integral_add' k r,a.2,integral_const_mul,h.n,integral_div,integral_finset_sum _ fun i _=>j i] at q
 --> q : … = ((∑ i, ∫ (a : X), ∑ i_1, (fderiv ℝ f a) (e i i_1) ^ 2) / 2 + ∫ (a : X), R f a) - (List.map (fun n => n.1 * ∫ (x : X), A f n.2 x) l).sum + nuclearRepulsion l * 1
 refine Eq.trans (integral_congr_ae (.of_forall fun x=>?_)) (q.trans ?_)
 --> x : Fin 43 → Space
 --> ⊢ (fun x => kinetic (molecule 43 22 l).mass f x + (molecule 43 22 l).potential x * f x ^ 2) x = (((fun x => (∑ i, ∑ i_1, (fderiv ℝ f x) (e i i_1) ^ 2) / 2) + R f - fun x => (List.map (fun n => n.1 * A f n.2 x) l).sum) + fun x => nuclearRepulsion l * f x ^ 2) x
 · simp only [Pi.add_apply,Pi.sub_apply,z,e,molecule,kinetic,coulomb,R,Finset.sum_sub_distrib,←Finset.sum_mul,←Finset.sum_div];ring
 --> ⊢ ((∑ i, ∫ (a : X), ∑ i_1, (fderiv ℝ f a) (e i i_1) ^ 2) / 2 + ∫ (a : X), R f a) - … + nuclearRepulsion l * 1 = (78 * M f - 130806 + ∫ (x : X), R f x) - (List.map (fun n => n.1 * ∫ (x : X), A f n.2 x) l).sum + nuclearRepulsion l
 · simp only [integral_finset_sum _ fun k _=>h.k (e _ k)]
   --> ⊢ ((∑ x, ∑ i, ∫ (a : X), (fderiv ℝ f a) (e x i) ^ 2) / 2 + ∫ (a : X), R f a) - … + nuclearRepulsion l * 1 = (78 * M f - 130806 + ∫ (a : X), R f a) - … + nuclearRepulsion l
   simp [M,K,←Finset.sum_div,Finset.sum_add_distrib];/-> ⊢ … = 78 * (((∑ x, ∑ k, ∫ (x_1 : X), (fderiv ℝ f x_1) (e x k) ^ 2) + 43 * 6084) / 156) - 130806 -/ ring
lemma cv (g:X→ℝ) {s:ℝ} (p:0<s):∫ x,s^129*g (s•x)=∫ x,g x:=by
 have d:Module.finrank ℝ X=129:=by simp [X,Module.finrank_pi_fintype]
 rw [integral_const_mul,Measure.integral_comp_smul_of_nonneg volume g s (hR:=p.le),d,smul_eq_mul];/-> ⊢ s ^ 129 * ((s ^ 129)⁻¹ * ∫ (x : X), g x) = ∫ (x : X), g x -/ field_simp
abbrev S:=(molecule 43 22 []).IsState
lemma sg (h:S f):G f:=⟨h.1,h.2.1,h.2.2.2⟩
lemma sc (h:S f) {s:ℝ} (p:0<s):∃ g,S g ∧ (∀ i,K g i=s^2*K f i) ∧ ∫ x,R g x=s*∫ x,R f x:=by
 obtain ⟨c,C⟩:∃ c:ℝ,c^2=s^129:=⟨_,Real.sq_sqrt (by positivity)⟩
 have d:=h.1
 --> d : ContDiff ℝ (↑⊤) f
 refine ⟨fun x=>c*f (s•x),⟨by fun_prop,(h.2.1.comp_smul p.ne').mul_left,?_,?_⟩,?_,?_⟩
 --> ⊢ (molecule 43 22 []).Allowed fun x => c * f (s • x)
 · intro i j a b x
   --> i j : Fin 43;  a : i ≠ j;  b : ↑i < 22 ↔ ↑j < 22;  x : Fin 43 → Space
   --> ⊢ (fun x => c * f (s • x)) (x ∘ ⇑(Equiv.swap i j)) = -(fun x => c * f (s • x)) x
   exact (congrArg (c*·) (h.2.2.1 i j a b (s•x))).trans (mul_neg _ _)
 --> ⊢ ∫ (x : Fin 43 → Space), (fun x => c * f (s • x)) x ^ 2 = 1
 · simp only [mul_pow,C];/-> ⊢ ∫ (x : Fin 43 → Space), s ^ 129 * f (s • x) ^ 2 = 1 -/ exact (cv (f ·^2) p).trans h.2.2.2
 --> ⊢ ∀ (i : Fin 43), K (fun x => c * f (s • x)) i = s ^ 2 * K f i
 · intro i
   --> i : Fin 43
   unfold K
   --> ⊢ ∑ k, ∫ (x : X), (fderiv ℝ (fun x => c * f (s • x)) x) (e i k) ^ 2 = s ^ 2 * ∑ k, ∫ (x : X), (fderiv ℝ f x) (e i k) ^ 2
   rw [Finset.mul_sum];congr 1;ext k
   --> k : Fin 3
   --> ⊢ ∫ (x : X), (fderiv ℝ (fun x => c * f (s • x)) x) (e i k) ^ 2 = s ^ 2 * ∫ (x : X), (fderiv ℝ f x) (e i k) ^ 2
   rw [←cv (fun x=>fderiv ℝ f x (e i k)^2) p,←integral_const_mul];congr 1;ext x
   --> x : X
   --> ⊢ (fderiv ℝ (fun x => c * f (s • x)) x) (e i k) ^ 2 = s ^ 2 * (s ^ 129 * (fderiv ℝ f (s • x)) (e i k) ^ 2)
   have q:HasFDerivAt (fun x=>c*f (s•x)) _ x:=((d.differentiable (by simp) _).hasFDerivAt.comp x ((hasFDerivAt_id x).const_smul s)).const_mul c
   --> q : HasFDerivAt (fun x => c * f (s • x)) (c • fderiv ℝ f ((s • id) x) ∘SL (s • ContinuousLinearMap.id ℝ X)) x
   rw [q.fderiv];simp [mul_pow,C];/-> ⊢ s ^ 129 * (s ^ 2 * (fderiv ℝ f (s • x)) (e i k) ^ 2) = s ^ 2 * (s ^ 129 * (fderiv ℝ f (s • x)) (e i k) ^ 2) -/ ring
 --> ⊢ ∫ (x : X), R (fun x => c * f (s • x)) x = s * ∫ (x : X), R f x
 · rw [←cv (R f) p,←integral_const_mul];congr 1;ext x
   --> x : X  ⊢ R (fun x => c * f (s • x)) x = s * (s ^ 129 * R f (s • x))
   simp only [R,Finset.mul_sum,Pi.smul_apply,←smul_sub,norm_smul,Real.norm_of_nonneg p.le,mul_pow,C]
   --> ⊢ ∑ x_1, ∑ x_2 < x_1, 1 / ‖x x_1 - x x_2‖ * (s ^ 129 * f (s • x) ^ 2) = ∑ x_1, ∑ i < x_1, s * (s ^ 129 * (1 / (s * ‖x x_1 - x i‖) * f (s • x) ^ 2))
   congr! 2;/-> x✝¹ : Fin 43;  a✝¹ : x✝¹ ∈ Finset.univ;  x✝ : Fin 43;  a✝ : x✝ ∈ Finset.Iio x✝¹  ⊢ 1 / ‖x x✝¹ - x x✝‖ * (s ^ 129 * f (s • x) ^ 2) = s * (s ^ 129 * (1 / (s * ‖x x✝¹ - x x✝‖) * f (s • x) ^ 2)) -/ field_simp
lemma low (h:S f):∃ g,S g ∧ 78*M g+(∫ x,R g x)<130807:=by
 have c:Continuous fun s:ℝ=>78*(∑ i,(s^2*K f i+6084)/156)+s*∫ x,R f x:=by fun_prop
 obtain ⟨s,p,q⟩:=((c.tendsto 0).eventually_lt_const (u:=130807) (by norm_num)).exists_gt
 --> s : ℝ;  p : 0 < s;  q : 78 * ∑ i, (s ^ 2 * K f i + 6084) / 156 + s * ∫ (x : X), R f x < 130807
 obtain ⟨g,a,b,d⟩:=sc h p
 --> g : (Fin 43 → Space) → ℝ;  a : S g;  b : ∀ (i : Fin 43), K g i = s ^ 2 * K f i
 --> d : ∫ (x : X), R g x = s * ∫ (x : X), R f x
 exact ⟨g,a,by simpa only [M,b,d] using q⟩
lemma cmp2 (a b:(X→ℝ)→ℝ) (u v:ℝ) (g) (s:S g) (n:a g≤u+1) (t C:ℝ) (p:0≤t)
 (h:∀ f,S f→u-999999≤a f ∧ t*(a f-u)-C≤b f-v) (q:t≤1):
 sInf (a '' {f|S f})-u-C-(1-t)+v≤ sInf (b '' {f|S f}):=by
 have l f (m:S f):sInf (a '' {f|S f})≤a f:=csInf_le ⟨u-999999,by rintro _ ⟨f,m,rfl⟩;exact (h f m).1⟩ ⟨f,m,rfl⟩
 refine le_csInf ⟨_,g,s,rfl⟩ ?_
 --> ⊢ ∀ b_1 ∈ b '' {f | S f}, sInf (a '' {f | S f}) - u - C - (1 - t) + v ≤ b_1
 rintro _ ⟨f,m,rfl⟩
 --> f : X → ℝ;  m : f ∈ {f | S f}  ⊢ sInf (a '' {f | S f}) - u - C - (1 - t) + v ≤ b f
 nlinarith [l f m,(l g s).trans n,(h f m).2]
set_option maxHeartbeats 800000
set_option maxRecDepth 9999
lemma nr (h:Facts):0.8<nuclearRepulsion changed-nuclearRepulsion nuclei ∧ nuclearRepulsion changed-nuclearRepulsion nuclei<0.9:=by
 obtain ⟨a,b,_⟩:=h
 --> right✝ : True
 simp only [nuclearRepulsion,changed,nuclei,List.map,List.sum_cons,List.sum_nil,EuclideanSpace.norm_eq,Fin.sum_univ_three,PiLp.sub_apply,Matrix.cons_val,Real.norm_eq_abs,sq_abs]
 norm_num only at a b ⊢
 constructor <;> linarith
theorem main : Facts → Claim (-3353.3) ∧ ¬Claim (3115.4) := by
 intro F
 --> F : Facts
 obtain ⟨r,t⟩:=nr F
 --> r : 0.8 < nuclearRepulsion changed - nuclearRepulsion nuclei
 --> t : nuclearRepulsion changed - nuclearRepulsion nuclei < 0.9
 have Q:quantity=sInf ((molecule 43 22 changed).energy '' {f|S f})-sInf ((molecule 43 22 nuclei).energy '' {f|S f}):=rfl
 unfold Claim
 --> ⊢ -3353.3 ≤ quantity ∧ ¬3115.4 ≤ quantity
 by_cases h:∃ f,S f
 swap
 --> h : ¬∃ f, S f
 · simp only [not_exists] at h
   --> h : ∀ (x : (Fin 43 → Space) → ℝ), ¬S x
   norm_num [Q,h]
 --> h : ∃ f, S f
 obtain ⟨g,s,L⟩:=low h.choose_spec
 --> g : (Fin 43 → Space) → ℝ;  s : S g;  L : 78 * M g + ∫ (x : X), R g x < 130807
 have a:=cmp2 (molecule 43 22 nuclei).energy (molecule 43 22 changed).energy (nuclearRepulsion nuclei) (nuclearRepulsion changed) g s (by
  --> ⊢ (molecule 43 22 nuclei).energy g ≤ nuclearRepulsion nuclei + 1
  simp only [en (sg s),changed,nuclei,List.map,List.sum_cons,List.sum_nil]
  linarith [(ab (sg s) !₂[-0.009, -0.051, -5.689]).2.1,(ab (sg s) !₂[-0.028, -0.866, -2.928]).2.1,(ab (sg s) !₂[0.043, 1.398, -1.151]).2.1,(ab (sg s) !₂[-1.641, 1.128, -6.102]).2.1,(ab (sg s) !₂[1.689, 1.028, -6.109]).2.1,(ab (sg s) !₂[-0.061, -1.689, -6.931]).2.1,(ab (sg s) !₂[-1.728, -1.977, -2.553]).2.1,(ab (sg s) !₂[1.603, -2.077, -2.56]).2.1,(ab (sg s) !₂[1.743, 2.51, -1.47]).2.1,(ab (sg s) !₂[-1.588, 2.61, -1.464]).2.1,(ab (sg s) !₂[0.025, 0.637, 1.282]).2.1,(ab (sg s) !₂[-0.036, 2.069, 5.952]).2.1,(ab (sg s) !₂[0.007, -0.125, 3.719]).2.1,(ab (sg s) !₂[0.016, -2.424, 4.888]).2.1,(ab (sg s) !₂[-0.07, 3.786, 7.779]).2.1,(ab (sg s) !₂[0.019, -4.249, 6.169]).2.1]) (38/39) (130806/39) (by norm_num) (by
  --> ⊢ ∀ (f : (Fin 43 → Space) → ℝ), S f → nuclearRepulsion nuclei - 999999 ≤ (molecule 43 22 nuclei).energy f ∧ 38 / 39 * ((molecule 43 22 nuclei).energy f - nuclearRepulsion nuclei) - 130806 / 39 ≤ (molecule 43 22 changed).energy f - nuclearRepulsion changed
  intro f s
  --> f : (Fin 43 → Space) → ℝ;  s : S f
  have:0≤∫ x,R f x:=by unfold R;/-> ⊢ 0 ≤ ∫ (x : X), ∑ i, ∑ j < i, 1 / ‖x i - x j‖ * f x ^ 2 -/ positivity
  simp only [en (sg s),changed,nuclei,List.map,List.sum_cons,List.sum_nil]
  constructor <;> linarith [(ab (sg s) !₂[-0.009, -0.051, -5.689]).2.1,(ab (sg s) !₂[-0.009, -0.051, -5.689]).2.2,(ab (sg s) !₂[-0.028, -0.866, -2.928]).2.1,(ab (sg s) !₂[-0.028, -0.866, -2.928]).2.2,(ab (sg s) !₂[0.043, 1.398, -1.151]).2.1,(ab (sg s) !₂[0.043, 1.398, -1.151]).2.2,(ab (sg s) !₂[-1.641, 1.128, -6.102]).2.1,(ab (sg s) !₂[-1.641, 1.128, -6.102]).2.2,(ab (sg s) !₂[1.689, 1.028, -6.109]).2.1,(ab (sg s) !₂[1.689, 1.028, -6.109]).2.2,(ab (sg s) !₂[-0.061, -1.689, -6.931]).2.1,(ab (sg s) !₂[-0.061, -1.689, -6.931]).2.2,(ab (sg s) !₂[-1.728, -1.977, -2.553]).2.1,(ab (sg s) !₂[-1.728, -1.977, -2.553]).2.2,(ab (sg s) !₂[1.603, -2.077, -2.56]).2.1,(ab (sg s) !₂[1.603, -2.077, -2.56]).2.2,(ab (sg s) !₂[1.743, 2.51, -1.47]).2.1,(ab (sg s) !₂[1.743, 2.51, -1.47]).2.2,(ab (sg s) !₂[-1.588, 2.61, -1.464]).2.1,(ab (sg s) !₂[-1.588, 2.61, -1.464]).2.2,(ab (sg s) !₂[0.025, 0.637, 1.282]).2.1,(ab (sg s) !₂[0.025, 0.637, 1.282]).2.2,(ab (sg s) !₂[-0.036, 2.069, 5.952]).2.1,(ab (sg s) !₂[-0.036, 2.069, 5.952]).2.2,(ab (sg s) !₂[0.007, -0.125, 3.719]).2.1,(ab (sg s) !₂[0.007, -0.125, 3.719]).2.2,(ab (sg s) !₂[0.016, -2.424, 4.888]).2.1,(ab (sg s) !₂[0.016, -2.424, 4.888]).2.2,(ab (sg s) !₂[-0.07, 3.786, 7.779]).2.1,(ab (sg s) !₂[-0.07, 3.786, 7.779]).2.2,(ab (sg s) !₂[0.019, -4.249, 6.169]).2.1,(ab (sg s) !₂[0.019, -4.249, 6.169]).2.2]) (by norm_num)
 --> a : sInf ((molecule 43 22 nuclei).energy '' {f | S f}) - nuclearRepulsion nuclei - 130806 / 39 - (1 - 38 / 39) + nuclearRepulsion changed ≤ sInf ((molecule 43 22 changed).energy '' {f | S f})
 have b:=cmp2 (molecule 43 22 changed).energy (molecule 43 22 nuclei).energy (nuclearRepulsion changed) (nuclearRepulsion nuclei) g s (by
  --> ⊢ (molecule 43 22 changed).energy g ≤ nuclearRepulsion changed + 1
  simp only [en (sg s),changed,nuclei,List.map,List.sum_cons,List.sum_nil]
  linarith [(ab (sg s) !₂[-0.009, -0.051, -5.689]).2.1,(ab (sg s) !₂[-0.028, -0.866, -2.928]).2.1,(ab (sg s) !₂[0.043, 1.398, -1.151]).2.1,(ab (sg s) !₂[-1.641, 1.128, -6.102]).2.1,(ab (sg s) !₂[1.689, 1.028, -6.109]).2.1,(ab (sg s) !₂[-0.061, -1.689, -6.931]).2.1,(ab (sg s) !₂[-1.728, -1.977, -2.553]).2.1,(ab (sg s) !₂[1.603, -2.077, -2.56]).2.1,(ab (sg s) !₂[1.743, 2.51, -1.47]).2.1,(ab (sg s) !₂[-1.588, 2.61, -1.464]).2.1,(ab (sg s) !₂[0.025, 0.637, 1.282]).2.1,(ab (sg s) !₂[-0.036, 2.069, 5.952]).2.1,(ab (sg s) !₂[0.007, -0.125, 3.719]).2.1,(ab (sg s) !₂[0.016, -2.424, 4.888]).2.1,(ab (sg s) !₂[-0.07, 3.786, 7.779]).2.1,(ab (sg s) !₂[0.019, -4.249, 6.169]).2.1]) (41/42) (130806/42) (by norm_num) (by
  --> ⊢ ∀ (f : (Fin 43 → Space) → ℝ), S f → nuclearRepulsion changed - 999999 ≤ (molecule 43 22 changed).energy f ∧ 41 / 42 * ((molecule 43 22 changed).energy f - nuclearRepulsion changed) - 130806 / 42 ≤ (molecule 43 22 nuclei).energy f - nuclearRepulsion nuclei
  intro f s
  --> f : (Fin 43 → Space) → ℝ;  s : S f
  have:0≤∫ x,R f x:=by unfold R;positivity
  simp only [en (sg s),changed,nuclei,List.map,List.sum_cons,List.sum_nil]
  constructor <;> linarith [(ab (sg s) !₂[-0.009, -0.051, -5.689]).2.1,(ab (sg s) !₂[-0.009, -0.051, -5.689]).2.2,(ab (sg s) !₂[-0.028, -0.866, -2.928]).2.1,(ab (sg s) !₂[-0.028, -0.866, -2.928]).2.2,(ab (sg s) !₂[0.043, 1.398, -1.151]).2.1,(ab (sg s) !₂[0.043, 1.398, -1.151]).2.2,(ab (sg s) !₂[-1.641, 1.128, -6.102]).2.1,(ab (sg s) !₂[-1.641, 1.128, -6.102]).2.2,(ab (sg s) !₂[1.689, 1.028, -6.109]).2.1,(ab (sg s) !₂[1.689, 1.028, -6.109]).2.2,(ab (sg s) !₂[-0.061, -1.689, -6.931]).2.1,(ab (sg s) !₂[-0.061, -1.689, -6.931]).2.2,(ab (sg s) !₂[-1.728, -1.977, -2.553]).2.1,(ab (sg s) !₂[-1.728, -1.977, -2.553]).2.2,(ab (sg s) !₂[1.603, -2.077, -2.56]).2.1,(ab (sg s) !₂[1.603, -2.077, -2.56]).2.2,(ab (sg s) !₂[1.743, 2.51, -1.47]).2.1,(ab (sg s) !₂[1.743, 2.51, -1.47]).2.2,(ab (sg s) !₂[-1.588, 2.61, -1.464]).2.1,(ab (sg s) !₂[-1.588, 2.61, -1.464]).2.2,(ab (sg s) !₂[0.025, 0.637, 1.282]).2.1,(ab (sg s) !₂[0.025, 0.637, 1.282]).2.2,(ab (sg s) !₂[-0.036, 2.069, 5.952]).2.1,(ab (sg s) !₂[-0.036, 2.069, 5.952]).2.2,(ab (sg s) !₂[0.007, -0.125, 3.719]).2.1,(ab (sg s) !₂[0.007, -0.125, 3.719]).2.2,(ab (sg s) !₂[0.016, -2.424, 4.888]).2.1,(ab (sg s) !₂[0.016, -2.424, 4.888]).2.2,(ab (sg s) !₂[-0.07, 3.786, 7.779]).2.1,(ab (sg s) !₂[-0.07, 3.786, 7.779]).2.2,(ab (sg s) !₂[0.019, -4.249, 6.169]).2.1,(ab (sg s) !₂[0.019, -4.249, 6.169]).2.2]) (by norm_num)
 --> b : sInf ((molecule 43 22 changed).energy '' {f | S f}) - nuclearRepulsion changed - 130806 / 42 - (1 - 41 / 42) + nuclearRepulsion nuclei ≤ sInf ((molecule 43 22 nuclei).energy '' {f | S f})
 constructor <;> linarith
```
